# BeH₃F in every geometry: bounds proved in Lean

## Problem

I want rigorous lower and upper bounds on the infimum of the ground-state energy of BeH₃F (16 electrons), in hartree, over all geometries. The nuclei may be arbitrarily close together or far apart. The Hamiltonian is the nonrelativistic Coulomb one, with point nuclei clamped at each geometry, and the energy includes their repulsion.

## Result

The exact value is between -1060.0 and 0.000000001.

## The claim in Lean 4

```lean
import Mathlib

open MeasureTheory

abbrev Space := EuclideanSpace ℝ (Fin 3)

/-- `N` quantum particles: their masses, their potential energy, and a condition on their wave function. -/
structure Particles (N : ℕ) where
  mass : Fin N → ℝ
  potential : (Fin N → Space) → ℝ
  Allowed : ((Fin N → Space) → ℝ) → Prop

def Particles.IsState {N : ℕ} (S : Particles N) (ψ : (Fin N → Space) → ℝ) : Prop :=
  ContDiff ℝ (⊤ : ℕ∞) ψ ∧ HasCompactSupport ψ ∧ S.Allowed ψ ∧ ∫ x, ψ x ^ 2 = 1

noncomputable def kinetic {N : ℕ} (mass : Fin N → ℝ) (ψ : (Fin N → Space) → ℝ)
    (x : Fin N → Space) : ℝ :=
  ∑ i, ∑ k, fderiv ℝ ψ x (Pi.single i (EuclideanSpace.single k 1)) ^ 2 / (2 * mass i)

noncomputable def Particles.energy {N : ℕ} (S : Particles N) (ψ : (Fin N → Space) → ℝ) : ℝ :=
  ∫ x, (kinetic S.mass ψ x + S.potential x * ψ x ^ 2)

noncomputable def Particles.groundEnergy {N : ℕ} (S : Particles N) : ℝ :=
  sInf (S.energy '' {ψ | S.IsState ψ})

/-- The Pauli principle for electrons, of which the first `up` have spin up and the rest spin down. -/
def Pauli {N : ℕ} (up : ℕ) (ψ : (Fin N → Space) → ℝ) : Prop :=
  ∀ i j : Fin N, i ≠ j → (i.val < up ↔ j.val < up) → ∀ x, ψ (x ∘ Equiv.swap i j) = -ψ x

/-- The Coulomb energy of electrons at `x`, among nuclei given as (charge, position). -/
noncomputable def coulomb {N : ℕ} (nuclei : List (ℝ × Space)) (x : Fin N → Space) : ℝ :=
  ∑ i, ((∑ j ∈ Finset.Iio i, 1 / ‖x i - x j‖) - (nuclei.map fun n => n.1 / ‖x i - n.2‖).sum)

/-- The Coulomb repulsion of the nuclei, with each pair counted once. -/
noncomputable def nuclearRepulsion : List (ℝ × Space) → ℝ
  | [] => 0
  | n :: rest => (rest.map fun m => n.1 * m.1 / ‖n.2 - m.2‖).sum + nuclearRepulsion rest

/-- `N` electrons, `up` of them with spin up, among fixed nuclei. -/
noncomputable def molecule (N up : ℕ) (nuclei : List (ℝ × Space)) : Particles N where
  mass _ := 1
  potential x := coulomb nuclei x + nuclearRepulsion nuclei
  Allowed := Pauli up

/-- The same particles, with a further condition on their wave function. -/
def Particles.restrict {N : ℕ} (S : Particles N) (P : ((Fin N → Space) → ℝ) → Prop) : Particles N :=
  { S with Allowed := fun ψ => S.Allowed ψ ∧ P ψ }

/-- The same particles, with `V` added to their potential energy. -/
def Particles.perturb {N : ℕ} (S : Particles N) (V : (Fin N → Space) → ℝ) : Particles N :=
  { S with potential := fun x => S.potential x + V x }

/-- The energy levels, by the min-max principle. They are counted from 0, with multiplicity. -/
noncomputable def Particles.level {N : ℕ} (S : Particles N) (k : ℕ) : ℝ :=
  sInf {E | ∃ ψ : Fin (k + 1) → (Fin N → Space) → ℝ, ∀ c : Fin (k + 1) → ℝ, ∑ a, c a ^ 2 = 1 →
    S.IsState (∑ a, c a • ψ a) ∧ S.energy (∑ a, c a • ψ a) ≤ E}

noncomputable def mean {N : ℕ} (f ψ : (Fin N → Space) → ℝ) : ℝ :=
  ∫ x, f x * ψ x ^ 2

/-- The value of `A` in the ground state, or its least value if there are several: the lower limit of
`A ψ` as the energy of `ψ` tends to the lowest. -/
noncomputable def Particles.groundValue {N : ℕ} (S : Particles N) (A : ((Fin N → Space) → ℝ) → ℝ) : ℝ :=
  sSup {a | ∃ ε > 0, ∀ ψ, S.IsState ψ → S.energy ψ ≤ S.groundEnergy + ε → a ≤ A ψ}

/-- The ground-state energy with nuclei of the given charges at `R`. -/
noncomputable def surface (N up : ℕ) {M : ℕ} (charges : Fin M → ℝ) (R : Fin M → Space) : ℝ :=
  (molecule N up (List.ofFn fun a => (charges a, R a))).groundEnergy

noncomputable def energyAt : (Fin 5 → Space) → ℝ :=
  surface 16 8 ![9, 4, 1, 1, 1]

noncomputable def quantity : ℝ :=
  sInf (energyAt '' {R | Function.Injective R})

def Claim (bound : ℝ) : Prop :=
  bound ≤ quantity
```

No numerical facts are assumed, so `Facts` below is just `True`.

## Proof

Comments that start with `-->` or `/->` are Lean's own output: what is new in the first goal and its hypotheses before the next tactic, apart from very long entries. In them, … is a subterm that hasn't changed since that goal or hypothesis was last shown.

```lean
noncomputable section
def W (k m R:ℝ) := (m^2+m)/2/R+k*m
def OK (k m R:ℝ) := 0≤k ∧ 0≤ m ∧ k*(1+m)=8 ∧ 3*W k m R/R+(1+W k m R)^2≤k^2 ∧ m/R+1+W k m R≤k
def Good (R:ℝ) := ∃ k m, OK k m R ∧ 32*k^2≤1060+63/R
lemma mono {k m R S:ℝ} (p:0<R) (h:R≤S) (o:OK k m R) : OK k m S := by
  obtain ⟨a,b,c,d,e⟩ := o
  --> a : 0 ≤ k;  b : 0 ≤ m;  c : k * (1 + m) = 8;  d : 3 * W k m R / R + (1 + W k m R) ^ 2 ≤ k ^ 2
  --> e : m / R + 1 + W k m R ≤ k
  have := p.trans_le h
  --> this : 0 < S
  refine ⟨a,b,c,le_trans ?_ d,le_trans ?_ e⟩ <;> unfold W <;> gcongr
lemma t136 (R:ℝ) (h:29883/10000≤R) : Good R := by
  have : 0≤63/R := by positivity
  exact ⟨5000001/1000000,2999999/5000001,mono (by norm_num) h (by norm_num [OK,W]),by linarith⟩
lemma t135 (R:ℝ) (h:1076717/2500000≤R) : Good R := by
  rcases le_total (29883/10000) R with g|g
  --> g : 29883 / 10000 ≤ R
  exact t136 R g
  --> g : R ≤ 29883 / 10000
  have := div_le_div_of_nonneg_left (a:=63) (by norm_num) (by linarith) g
  --> this : 63 / (29883 / 10000) ≤ 63 / R
  exact ⟨1162477/200000,437523/1162477,mono (by norm_num) h (by norm_num [OK,W]),by linarith⟩

-- Left out here: 135 repetitive declarations (t134, t133, t132, …, t0).

lemma good (R:ℝ) (h:0<R) : Good R := by
  rcases le_total (637651/10000000) R with g|g
  --> g : 637651 / 10000000 ≤ R
  exact t0 R g
  --> g : R ≤ 637651 / 10000000
  have := div_le_div_of_nonneg_left (a:=63) (by norm_num) h g
  --> this : 63 / (637651 / 10000000) ≤ 63 / R
  exact ⟨8,0,by norm_num [OK,W],by linarith⟩
def loc (p q U c r s a b:ℝ) := p*(1-a^2)/r+q*(1-b^2)/s+U*(a+b)^2-c*(a-b)^2-(p*a+q*b)^2
set_option maxHeartbeats 2000000
lemma alg {k m R r s:ℝ} (o:OK k m R) (hR:0<R) (hr:0<r) (hs:0<s)
 (a b:Fin 3→ℝ) (e f:ℝ) (ha:∑ j,a j^2+e^2=1) (hb:∑ j,b j^2+f^2=1)
 (hab:∑ j,a j*b j+e*f=(r^2+s^2-R^2)/(2*r*s)) :
 18/r+14/s-4*k^2≤∑ j,loc (k-m/(r+s+R)+(1-W k m R/R*(r-s))) (k-m/(r+s+R)-(1-W k m R/R*(r-s))) (m/(r+s+R)^2) (W k m R/R) r s (a j) (b j) := by
  obtain ⟨hk,hm,km,o1,o2⟩ := o
  --> hk : 0 ≤ k;  hm : 0 ≤ m;  km : k * (1 + m) = 8;  o1 : 3 * W k m R / R + (1 + W k m R) ^ 2 ≤ k ^ 2
  --> o2 : m / R + 1 + W k m R ≤ k
  have hw:0≤W k m R := by unfold W; /-> ⊢ 0 ≤ (m ^ 2 + m) / 2 / R + k * m -/ positivity
  set w := W k m R with ew
  --> ⊢ 18 / r + 14 / s - 4 * k ^ 2 ≤ ∑ j, loc (k - m / (r + s + R) + (1 - w / R * (r - s))) (k - m / (r + s + R) - (1 - w / R * (r - s))) (m / (r + s + R) ^ 2) (w / R) r s (a j) (b j)
  set g := (r^2+s^2-R^2)/(2*r*s) with eg
  simp only [Fin.sum_univ_three] at *
  --> ha : a 0 ^ 2 + a 1 ^ 2 + a 2 ^ 2 + e ^ 2 = 1;  hb : b 0 ^ 2 + b 1 ^ 2 + b 2 ^ 2 + f ^ 2 = 1
  --> hab : a 0 * b 0 + a 1 * b 1 + a 2 * b 2 + e * f = g
  --> ⊢ 18 / r + 14 / s - 4 * k ^ 2 ≤ loc … … (m / (r + s + R) ^ 2) (w / R) r s (a 0) (b 0) + loc (k - m / (r + s + R) + (1 - w / R * (r - s))) (k - m / (r + s + R) - (1 - w / R * (r - s))) (m / (r + s + R) ^ 2) (w / R) r s (a 1) (b 1) + loc (k - m / (r + s + R) + (1 - w / R * (r - s))) (k - m / (r + s + R) - (1 - w / R * (r - s))) (m / (r + s + R) ^ 2) (w / R) r s (a 2) (b 2)
  have g1:g≤1 := by linarith [sq_nonneg (a 0-b 0),sq_nonneg (a 1-b 1),sq_nonneg (a 2-b 2),sq_nonneg (e-f)]
  have g2: -1≤g := by linarith [sq_nonneg (a 0+b 0),sq_nonneg (a 1+b 1),sq_nonneg (a 2+b 2),sq_nonneg (e+f)]
  rw [eg,div_le_iff₀ (by positivity)] at g1
  --> g1 : r ^ 2 + s ^ 2 - R ^ 2 ≤ 1 * (2 * r * s)
  rw [eg,le_div_iff₀ (by positivity)] at g2
  --> g2 : -1 * (2 * r * s) ≤ r ^ 2 + s ^ 2 - R ^ 2
  have d:0≤R^2-(r-s)^2 := by linarith
  obtain ⟨d1,d2⟩ := abs_le_of_sq_le_sq' (sub_nonneg.1 d) hR.le
  --> d1 : -R ≤ r - s;  d2 : r - s ≤ R
  have S:0≤r+s-R := by nlinarith only [g2,hr,hs,hR]
  set c := w/R with ec
  --> ⊢ 18 / r + 14 / s - 4 * k ^ 2 ≤ loc (k - m / (r + s + R) + (1 - c * (r - s))) (k - m / (r + s + R) - (1 - c * (r - s))) (m / (r + s + R) ^ 2) c r s (a 0) (b 0) + loc (k - m / (r + s + R) + (1 - c * (r - s))) (k - m / (r + s + R) - (1 - c * (r - s))) (m / (r + s + R) ^ 2) c r s (a 1) (b 1) + loc (k - m / (r + s + R) + (1 - c * (r - s))) (k - m / (r + s + R) - (1 - c * (r - s))) (m / (r + s + R) ^ 2) c r s (a 2) (b 2)
  have hc:0≤c := by positivity
  have cR:c*R=w := div_mul_cancel₀ _ hR.ne'
  have v1:c*(r-s)≤w := by nlinarith only [hc,cR,d2]
  have v2: -w≤c*(r-s) := by nlinarith only [hc,cR,d1]
  set p := k-m/(r+s+R)+(1-c*(r-s)) with ep
  --> ⊢ 18 / r + 14 / s - 4 * k ^ 2 ≤ loc p … (m / (r + s + R) ^ 2) c r s (a 0) (b 0) + loc p … (m / (r + s + R) ^ 2) c r s (a 1) (b 1) + loc p … (m / (r + s + R) ^ 2) c r s (a 2) (b 2)
  set q := k-m/(r+s+R)-(1-c*(r-s)) with eq
  --> ⊢ 18 / r + 14 / s - 4 * k ^ 2 ≤ loc p q (m / (r + s + R) ^ 2) c r s (a 0) (b 0) + loc p q (m / (r + s + R) ^ 2) c r s (a 1) (b 1) + loc p q (m / (r + s + R) ^ 2) c r s (a 2) (b 2)
  set U := m/(r+s+R)^2 with eU
  --> ⊢ 18 / r + 14 / s - 4 * k ^ 2 ≤ loc p q U c r s (a 0) (b 0) + loc p q U c r s (a 1) (b 1) + loc p q U c r s (a 2) (b 2)
  have hU:0≤U := by positivity
  have u:m/(r+s+R)≤ m/R/2 := by rw [div_div]; gcongr; /-> ⊢ R * 2 ≤ r + s + R -/ linarith
  have u2:U*(r+s+R)=m/(r+s+R) := by rw [eU]; /-> ⊢ m / (r + s + R) ^ 2 * (r + s + R) = m / (r + s + R) -/ field_simp
  have P:2*U≤p/r := by
    rw [le_div_iff₀ hr]; /-> ⊢ 2 * U * r ≤ p -/ linarith [mul_le_mul_of_nonneg_left d2 hU]
  have Q:2*U≤q/s := by
    rw [le_div_iff₀ hs]; /-> ⊢ 2 * U * s ≤ q -/ linarith [mul_le_mul_of_nonneg_left d1 hU]
  have z:0≤k^2-3*c-(1-c*(r-s))^2 := by
    have : (1-c*(r-s))^2≤(1+w)^2 := sq_le_sq' (by linarith) (by linarith)
    rw [mul_div_assoc] at o1
    --> o1 : 3 * (w / R) + (1 + w) ^ 2 ≤ k ^ 2
    linarith
  have I:2*p/r+2*q/s+U*(2+2*g)-c*(2-2*g)-p^2-q^2-2*p*q*g-((2*(k*(1+m))+2)/r+(2*(k*(1+m))-2)/s-4*k^2)=((R^2-(r-s)^2)*(k^2-3*c-(1-c*(r-s))^2)+m^2*2*R/(r+s+R))/(r*s) := by
    rw [ep,eq,eU,eg,ec,ew,W]; field_simp; ring
  have J := le_of_le_of_eq (b:=_/(r*s)) (a:=0) (by positivity) I.symm
  --> J : 0 ≤ 2 * p / r + 2 * q / s + U * (2 + 2 * g) - c * (2 - 2 * g) - p ^ 2 - q ^ 2 - 2 * p * q * g - ((2 * (k * (1 + m)) + 2) / r + (2 * (k * (1 + m)) - 2) / s - 4 * k ^ 2)
  rw [km] at J
  --> J : 0 ≤ … - ((2 * 8 + 2) / r + (2 * 8 - 2) / s - 4 * k ^ 2)
  have N:0≤U*(e-f)^2+c*(e-f)^2+(p*e+q*f)^2 := by positivity
  unfold loc
  --> ⊢ 18 / r + 14 / s - 4 * k ^ 2 ≤ p * (1 - a 0 ^ 2) / r + q * (1 - b 0 ^ 2) / s + U * (a 0 + b 0) ^ 2 - c * (a 0 - b 0) ^ 2 - (p * a 0 + q * b 0) ^ 2 + (p * (1 - a 1 ^ 2) / r + q * (1 - b 1 ^ 2) / s + U * (a 1 + b 1) ^ 2 - c * (a 1 - b 1) ^ 2 - (p * a 1 + q * b 1) ^ 2) + (p * (1 - a 2 ^ 2) / r + q * (1 - b 2 ^ 2) / s + U * (a 2 + b 2) ^ 2 - c * (a 2 - b 2) ^ 2 - (p * a 2 + q * b 2) ^ 2)
  linear_combination J+N+e^2*P+f^2*Q-(U-c-p/r-p^2)*ha-(U-c-q/s-q^2)*hb-(2*U+2*c-2*p*q)*hab
abbrev X := Fin 16→Space
instance : (volume:Measure X).IsAddHaarMeasure := Measure.pi.isAddHaarMeasure _
def ve (i:Fin 16) (j:Fin 3) : X := Pi.single i (EuclideanSpace.single j 1)
def rad (A:Space) (e:ℝ) (i:Fin 16) (x:X) := √(∑ j,(x i j-A j)^2+e^2)
lemma rp (A i x) {e:ℝ} (h:0<e) : 0<rad A e i x := by unfold rad; /-> ⊢ 0 < √(∑ j, ((x i).ofLp j - A.ofLp j) ^ 2 + e ^ 2) -/ positivity
lemma rc (A i) {e:ℝ} (h:0<e) : ContDiff ℝ 1 (rad A e i) :=
  ContDiff.sqrt (by fun_prop) (fun x=>by positivity)
lemma cd (A:Space) (i j l) (x:X) : HasDerivAt (fun t:ℝ=>(x+t•ve i j) i l-A l) (if l=j then 1 else 0) 0 := by
  by_cases h:l=j <;> simp [ve,h,hasDerivAt_const]
  --> h : l = j  ⊢ HasDerivAt (HAdd.hAdd ((x i).ofLp j)) 1 0
  exact (hasDerivAt_id' (0:ℝ)).const_add _
lemma rd (A i j x) {e:ℝ} (h:0<e) : HasDerivAt (fun t:ℝ=>rad A e i (x+t•ve i j)) ((x i j-A j)/rad A e i x) 0 := by
  refine (((HasDerivAt.fun_sum (u:=Finset.univ) fun l _=>(cd A i j l x).fun_pow 2).add_const (e^2)).sqrt (by positivity)).congr_deriv ?_
  --> ⊢ (∑ i_1, ↑2 * (((x + 0 • ve i j) i).ofLp i_1 - A.ofLp i_1) ^ (2 - 1) * if i_1 = j then 1 else 0) / (2 * √(∑ i_1, (((x + 0 • ve i j) i).ofLp i_1 - A.ofLp i_1) ^ 2 + e ^ 2)) = ((x i).ofLp j - A.ofLp j) / rad A e i x
  simp [rad,mul_div_mul_left]
lemma fld {k m e:ℝ} {A B:Space} (o:OK k m ‖A-B‖) (p:0<‖A-B‖) (h:0<e) (i) : ∃ F:Fin 3→X→ℝ,(∀ j,ContDiff ℝ 1 (F j)) ∧ ∀ x,18/rad A e i x+14/rad B e i x-4*k^2≤∑ j,(fderiv ℝ (F j) x (ve i j)-F j x^2) := by
  have R2:‖A-B‖^2=∑ j,(A j-B j)^2 := by simp [EuclideanSpace.norm_sq_eq]
  generalize ‖A-B‖=R at *
  --> R : ℝ;  o : OK k m R;  p : 0 < R;  R2 : R ^ 2 = ∑ j, (A.ofLp j - B.ofLp j) ^ 2
  let r := rad A e i
  let s := rad B e i
  let c := W k m R/R
  have hr x:0<r x := rp A i x h
  have hs x:0<s x := rp B i x h
  let F (j:Fin 3) (x:X) := (k-m/(r x+s x+R)+(1-c*(r x-s x)))*((x i j-A j)/r x)+(k-m/(r x+s x+R)-(1-c*(r x-s x)))*((x i j-B j)/s x)
  have C j:ContDiff ℝ 1 (F j) := by
    have :ContDiff ℝ 1 r := rc A i h
    have :ContDiff ℝ 1 s := rc B i h
    dsimp only [F]
    --> ⊢ ContDiff ℝ 1 fun x => (k - m / (r x + s x + R) + (1 - c * (r x - s x))) * (((x i).ofLp j - A.ofLp j) / r x) + (k - m / (r x + s x + R) - (1 - c * (r x - s x))) * (((x i).ofLp j - B.ofLp j) / s x)
    fun_prop (disch := intro x; have := hr x; have := hs x; positivity)
  refine ⟨F,C,fun x=>?_⟩
  --> x : X
  have a := hr x
  --> a : 0 < r x
  have b := hs x
  --> b : 0 < s x
  have r2:r x^2=∑ j,(x i j-A j)^2+e^2 := Real.sq_sqrt (by positivity)
  have s2:s x^2=∑ j,(x i j-B j)^2+e^2 := Real.sq_sqrt (by positivity)
  rw [Fin.sum_univ_three] at r2 s2 R2
  --> R2 : R ^ 2 = (A.ofLp 0 - B.ofLp 0) ^ 2 + (A.ofLp 1 - B.ofLp 1) ^ 2 + (A.ofLp 2 - B.ofLp 2) ^ 2
  --> r2 : r x ^ 2 = ((x i).ofLp 0 - A.ofLp 0) ^ 2 + ((x i).ofLp 1 - A.ofLp 1) ^ 2 + ((x i).ofLp 2 - A.ofLp 2) ^ 2 + e ^ 2
  --> s2 : s x ^ 2 = ((x i).ofLp 0 - B.ofLp 0) ^ 2 + ((x i).ofLp 1 - B.ofLp 1) ^ 2 + ((x i).ofLp 2 - B.ofLp 2) ^ 2 + e ^ 2
  refine (alg o p a b (fun j=>(x i j-A j)/r x) (fun j=>(x i j-B j)/s x) (e/r x) (e/s x) ?_ ?_ ?_).trans_eq ?_
  --> ⊢ ∑ j, (((x i).ofLp j - A.ofLp j) / r x) ^ 2 + (e / r x) ^ 2 = 1
  iterate 3 (rw [Fin.sum_univ_three]; field_simp; linarith)
  --> ⊢ ∑ j, loc (k - m / (r x + s x + R) + (1 - W k m R / R * (r x - s x))) (k - m / (r x + s x + R) - (1 - W k m R / R * (r x - s x))) (m / (r x + s x + R) ^ 2) (W k m R / R) (r x) (s x) (((x i).ofLp j - A.ofLp j) / r x) (((x i).ofLp j - B.ofLp j) / s x) = …
  refine Finset.sum_congr rfl fun j _=>?_
  --> j : Fin 3;  x✝ : j ∈ Finset.univ  ⊢ … = (fderiv ℝ (F j) x) (ve i j) - F j x ^ 2
  have dr := rd A i j x h
  --> dr : HasDerivAt (fun t => rad A e i (x + t • ve i j)) (((x i).ofLp j - A.ofLp j) / rad A e i x) 0
  have ds := rd B i j x h
  --> ds : HasDerivAt (fun t => rad B e i (x + t • ve i j)) (((x i).ofLp j - B.ofLp j) / rad B e i x) 0
  have u := ((hasDerivAt_const (0:ℝ) m).fun_div ((dr.fun_add ds).add_const R) (add_pos (add_pos (hr _) (hs _)) p).ne').const_sub k
  --> u : HasDerivAt (fun x_1 => k - m / (rad A e i (x + x_1 • ve i j) + rad B e i (x + x_1 • ve i j) + R)) (-((0 * (rad A e i (x + 0 • ve i j) + rad B e i (x + 0 • ve i j) + R) - m * (((x i).ofLp j - A.ofLp j) / rad A e i x + ((x i).ofLp j - B.ofLp j) / rad B e i x)) / (rad A e i (x + 0 • ve i j) + rad B e i (x + 0 • ve i j) + R) ^ 2)) 0
  have v := ((dr.fun_sub ds).const_mul c).const_sub 1
  --> v : HasDerivAt (fun x_1 => 1 - c * (rad A e i (x + x_1 • ve i j) - rad B e i (x + x_1 • ve i j))) (-(c * (((x i).ofLp j - A.ofLp j) / rad A e i x - ((x i).ofLp j - B.ofLp j) / rad B e i x))) 0
  have D:HasLineDerivAt ℝ (F j) _ x (ve i j) := ((u.fun_add v).fun_mul ((cd A i j j x).fun_div dr (hr _).ne')).fun_add ((u.fun_sub v).fun_mul ((cd B i j j x).fun_div ds (hs _).ne'))
  rw [←((C j).differentiable one_ne_zero x).lineDeriv_eq_fderiv,D.lineDeriv]
  simp only [zero_smul,add_zero,if_true,F,loc,c,show rad A e i x=r x from rfl,show rad B e i x=s x from rfl]
  generalize r x=y at a ⊢
  --> y : ℝ;  a : 0 < y  ⊢ (long)
  generalize s x=z at b ⊢
  --> z : ℝ;  b : 0 < z  ⊢ (long)
  congr 1
  field_simp
  ring
structure St (f:X→ℝ) : Prop where
  d:ContDiff ℝ 1 f
  c:HasCompactSupport f
  n:∫ x,f x^2=1
lemma dc {f:X→ℝ} (h:ContDiff ℝ 1 f) (v) : Continuous fun x=>fderiv ℝ f x v := (h.continuous_fderiv one_ne_zero).clm_apply continuous_const
lemma St.i {f g:X→ℝ} (h:St f) (c:Continuous g) : Integrable fun x=>g x*f x^2 := by
  simp only [sq]
  --> ⊢ Integrable (fun x => g x * (f x * f x)) volume
  exact (c.mul (h.d.continuous.mul h.d.continuous)).integrable_of_hasCompactSupport h.c.mul_left.mul_left
lemma St.k {f} (h:St f) (v) : Integrable fun x=>fderiv ℝ f x v^2 := by
  simp only [sq]
  --> ⊢ Integrable (fun x => (fderiv ℝ f x) v * (fderiv ℝ f x) v) volume
  exact ((dc h.d v).mul (dc h.d v)).integrable_of_hasCompactSupport (h.c.fderiv_apply ℝ v).mul_left
lemma ibp {f F:X→ℝ} (h:St f) (c:ContDiff ℝ 1 F) (v) : ∫ x,(fderiv ℝ F x v-F x^2)*f x^2≤∫ x,fderiv ℝ f x v^2 := by
  have d x:fderiv ℝ (fun x=>f x^2) x v=2*f x*fderiv ℝ f x v := by
    rw [((h.d.differentiable one_ne_zero x).hasFDerivAt.pow 2).fderiv]; /-> ⊢ ((2 • f x ^ (2 - 1)) • fderiv ℝ f x) v = 2 * f x * (fderiv ℝ f x) v -/ simp
  have a:Integrable fun x=>F x*fderiv ℝ (fun x=>f x^2) x v := by
    apply (c.continuous.mul (dc (h.d.pow 2) v)).integrable_of_hasCompactSupport
    --> ⊢ HasCompactSupport (F * fun x => (fderiv ℝ (fun x => f x ^ 2) x) v)
    simp only [d]
    --> ⊢ HasCompactSupport (F * fun x => 2 * f x * (fderiv ℝ f x) v)
    exact (h.c.fderiv_apply ℝ v).mul_left.mul_left
  have b := h.i (dc c v)
  --> b : Integrable (fun x => (fderiv ℝ F x) v * f x ^ 2) volume
  have e := integral_mul_fderiv_eq_neg_fderiv_mul_of_integrable b a (h.i c.continuous) (fun x _=>c.differentiable one_ne_zero x) (fun x _=>(h.d.pow 2).differentiable one_ne_zero x)
  --> e : ∫ (x : X), F x * (fderiv ℝ (fun x => f x ^ 2) x) v = -∫ (x : X), (fderiv ℝ F x) v * f x ^ 2
  have l := integral_mono (h.i (g:=fun x=>fderiv ℝ F x v-F x^2) ((dc c v).sub (c.continuous.pow 2))) ((a.add b).add (h.k v)) (fun x=>by
    --> x : X
    --> ⊢ … ≤ (((fun x => F x * (fderiv ℝ (fun x => f x ^ 2) x) v) + fun x => (fderiv ℝ F x) v * f x ^ 2) + fun x => (fderiv ℝ f x) v ^ 2) x
    simp only [Pi.add_apply,d]; /-> ⊢ … ≤ F x * (2 * f x * (fderiv ℝ f x) v) + (fderiv ℝ F x) v * f x ^ 2 + (fderiv ℝ f x) v ^ 2 -/ linarith [sq_nonneg (F x*f x+fderiv ℝ f x v)])
  --> l : ∫ (x : X), ((fderiv ℝ F x) v - F x ^ 2) * f x ^ 2 ≤ ∫ (x : X), (((fun x => F x * (fderiv ℝ (fun x => f x ^ 2) x) v) + fun x => (fderiv ℝ F x) v * f x ^ 2) + fun x => (fderiv ℝ f x) v ^ 2) x
  rw [integral_add' (a.add b) (h.k v),integral_add' a b] at l
  --> l : … ≤ ((∫ (a : X), F a * (fderiv ℝ (fun x => f x ^ 2) a) v) + ∫ (a : X), (fderiv ℝ F a) v * f a ^ 2) + ∫ (a : X), (fderiv ℝ f a) v ^ 2
  linarith
open Filter Topology
lemma fat {F:ℕ→X→ℝ} {g:X→ℝ} {C:ℝ} (i:∀ n,Integrable (F n)) (p:∀ n x,0≤F n x) (b:∀ n,∫ x,F n x≤C) (t:∀ᵐ x,Tendsto (F · x) atTop (𝓝 (g x))) : Integrable g ∧ ∫ x,g x≤C := by
  have m := aestronglyMeasurable_of_tendsto_ae _ (fun n=>(i n).1) t
  --> m : AEStronglyMeasurable g volume
  have q:0≤ᵐ[volume] g := t.mono fun x h=>ge_of_tendsto' h (p · x)
  have l:∫⁻ x,ENNReal.ofReal (g x)≤ENNReal.ofReal C := by
    rw [←lintegral_congr_ae (t.mono fun x h=>(ENNReal.tendsto_ofReal h).liminf_eq)]
    --> ⊢ ∫⁻ (a : X), liminf (fun a_1 => ENNReal.ofReal (F a_1 a)) atTop ≤ ENNReal.ofReal C
    refine (lintegral_liminf_le' fun n=>(i n).aemeasurable.ennreal_ofReal).trans (liminf_le_of_frequently_le' (Frequently.of_forall fun n=>?_))
    --> n : ℕ  ⊢ ∫⁻ (a : X), ENNReal.ofReal (F n a) ∂volume ≤ ENNReal.ofReal C
    rw [←ofReal_integral_eq_lintegral_ofReal (i n) (ae_of_all _ (p n))]
    --> ⊢ ENNReal.ofReal (∫ (x : X), F n x ∂volume) ≤ ENNReal.ofReal C
    exact ENNReal.ofReal_le_ofReal (b n)
  refine ⟨⟨m,(hasFiniteIntegral_iff_ofReal q).2 (l.trans_lt (by simp))⟩,?_⟩
  --> ⊢ ∫ (x : X), g x ≤ C
  rw [integral_eq_lintegral_of_nonneg_ae q m]
  --> ⊢ (∫⁻ (a : X), ENNReal.ofReal (g a)).toReal ≤ C
  exact ENNReal.toReal_le_of_le_ofReal ((integral_nonneg (p 0)).trans (b 0)) l
def Po (g:X→ℝ) := Integrable g ∧ 0≤∫ x,g x
lemma Po.add {f g} (a:Po f) (b:Po g) : Po fun x=>f x+g x := ⟨a.1.add b.1,by rw [integral_add a.1 b.1]; /-> ⊢ 0 ≤ (∫ (a : X), f a) + ∫ (a : X), g a -/ exact add_nonneg a.2 b.2⟩
lemma two {f} (h:St f) {A B:Space} (n:A≠B) (i) : Po fun x=>(∑ j,fderiv ℝ f x (ve i j)^2)+(1060+63/‖A-B‖)/8*f x^2-(18/‖x i-A‖+14/‖x i-B‖)*f x^2 := by
  have p := norm_pos_iff.2 (sub_ne_zero.2 n)
  --> p : 0 < ‖A - B‖
  obtain ⟨k,m,o,l⟩ := good _ p
  --> k m : ℝ;  o : OK k m ‖A - B‖;  l : 32 * k ^ 2 ≤ 1060 + 63 / ‖A - B‖
  obtain ⟨e,-,ep,et⟩ := exists_seq_strictAnti_tendsto (0:ℝ)
  --> e : ℕ → ℝ;  ep : ∀ (n : ℕ), 0 < e n;  et : Tendsto e atTop (𝓝 0)
  have I n:Integrable fun x=>(18/rad A (e n) i x+14/rad B (e n) i x)*f x^2 :=
    h.i ((continuous_const.div (rc A i (ep n)).continuous fun x=>(rp A i x (ep n)).ne').add (continuous_const.div (rc B i (ep n)).continuous fun x=>(rp B i x (ep n)).ne'))
  have C (c:ℝ):Integrable fun x=>c*f x^2 := h.i continuous_const
  have K := integrable_finset_sum Finset.univ fun j _=>h.k (ve i j)
  --> K : Integrable (fun a => ∑ i_1, (fderiv ℝ f a) (ve i i_1) ^ 2) volume
  have Z := fat (g:=fun x=>(18/‖x i-A‖+14/‖x i-B‖)*f x^2) (C:=4*k^2+∑ j,∫ x,fderiv ℝ f x (ve i j)^2) I (fun n x=>by unfold rad; positivity) (fun n=>by
    --> n : ℕ
    --> ⊢ ∫ (x : X), (18 / rad A (e n) i x + 14 / rad B (e n) i x) * f x ^ 2 ≤ 4 * k ^ 2 + ∑ j, ∫ (x : X), (fderiv ℝ f x) (ve i j) ^ 2
    obtain ⟨F,c,b⟩ := fld o p (ep n) i
    --> F : Fin 3 → X → ℝ;  c : ∀ (j : Fin 3), ContDiff ℝ 1 (F j)
    --> b : ∀ (x : X), 18 / rad A (e n) i x + 14 / rad B (e n) i x - 4 * k ^ 2 ≤ ∑ j, ((fderiv ℝ (F j) x) (ve i j) - F j x ^ 2)
    have J j:Integrable fun x=>(fderiv ℝ (F j) x (ve i j)-F j x^2)*f x^2 := h.i ((dc (c j) _).sub ((c j).continuous.pow 2))
    have z := integral_mono ((I n).sub (C (4*k^2))) (integrable_finset_sum Finset.univ fun j _=>J j) (fun x=>by
      --> x : X
      --> ⊢ ((fun x => …) - fun x => 4 * k ^ 2 * f x ^ 2) x ≤ ∑ i_1, ((fderiv ℝ (F i_1) x) (ve i i_1) - F i_1 x ^ 2) * f x ^ 2
      simp only [Pi.sub_apply,←Finset.sum_mul]; /-> ⊢ … - 4 * k ^ 2 * f x ^ 2 ≤ (∑ i_1, …) * f x ^ 2 -/ linear_combination f x^2*b x)
    --> z : ∫ (x : X), ((fun x => (18 / rad A (e n) i x + 14 / rad B (e n) i x) * f x ^ 2) - fun x => 4 * k ^ 2 * f x ^ 2) x ≤ ∫ (x : X), ∑ i_1, ((fderiv ℝ (F i_1) x) (ve i i_1) - F i_1 x ^ 2) * f x ^ 2
    rw [integral_sub' (I n) (C _),integral_const_mul,h.n,integral_finset_sum _ fun j _=>J j] at z
    --> z : (∫ (a : X), (18 / rad A (e n) i a + 14 / rad B (e n) i a) * f a ^ 2) - 4 * k ^ 2 * 1 ≤ ∑ i_1, ∫ (a : X), ((fderiv ℝ (F i_1) a) (ve i i_1) - F i_1 a ^ 2) * f a ^ 2
    linarith [Finset.sum_le_sum (s:=Finset.univ) fun j _=>ibp h (c j) (ve i j)]) (by
    --> ⊢ ∀ᵐ (x : X), Tendsto (fun x_1 => (18 / rad A (e x_1) i x + 14 / rad B (e x_1) i x) * f x ^ 2) atTop (𝓝 ((18 / ‖x i - A‖ + 14 / ‖x i - B‖) * f x ^ 2))
    have a (A:Space):∀ᵐ x:X,x i≠A := Measure.ae_eval_ne (fun _:Fin 16=>(volume:Measure Space)) i A
    filter_upwards [a A,a B] with x a b
    --> x : X;  a : x i ≠ A;  b : x i ≠ B
    have t A:Tendsto (fun n=>rad A (e n) i x) atTop (𝓝 ‖x i-A‖) := by
      simpa [rad,EuclideanSpace.norm_eq] using ((et.pow 2).const_add (∑ j,(x i j-A j)^2)).sqrt
    exact ((tendsto_const_nhds.div (t A) (by simpa [sub_eq_zero])).add (tendsto_const_nhds.div (t B) (by simpa [sub_eq_zero]))).mul_const _)
  --> Z : Integrable (fun x => (18 / ‖x i - A‖ + 14 / ‖x i - B‖) * f x ^ 2) volume ∧ ∫ (x : X), (18 / ‖x i - A‖ + 14 / ‖x i - B‖) * f x ^ 2 ≤ 4 * k ^ 2 + ∑ j, ∫ (x : X), (fderiv ℝ f x) (ve i j) ^ 2
  refine ⟨(K.add (C _)).sub Z.1,?_⟩
  --> ⊢ 0 ≤ ∫ (x : X), (fun x => …) x
  rw [integral_sub (by exact K.add (C _)) Z.1,integral_add K (C _),integral_const_mul,h.n,integral_finset_sum _ fun j _=>h.k _]
  --> ⊢ 0 ≤ (∑ i_1, ∫ (a : X), (fderiv ℝ f a) (ve i i_1) ^ 2) + (1060 + 63 / ‖A - B‖) / 8 * 1 - ∫ (a : X), (18 / ‖a i - A‖ + 14 / ‖a i - B‖) * f a ^ 2
  linarith [Z.2]
def nu (R:Fin 5→Space) := List.ofFn fun a=>((![9,4,1,1,1]:Fin 5→ℝ) a,R a)
def M (R:Fin 5→Space) := molecule 16 8 (nu R)
lemma st {R f} (h:(M R).IsState f) : St f := ⟨h.1.of_le (by simp),h.2.1,h.2.2.2⟩
lemma low {R f} (r:Function.Injective R) (h:St f) : -1060≤(M R).energy f := by
  unfold Particles.energy
  --> ⊢ -1060 ≤ ∫ (x : Fin 16 → Space), kinetic (M R).mass f x + (M R).potential x * f x ^ 2
  by_cases I:Integrable fun x=>kinetic (M R).mass f x+(M R).potential x*f x^2
  swap
  --> I : ¬Integrable (fun x => kinetic (M R).mass f x + (M R).potential x * f x ^ 2) volume
  · rw [integral_undef I]; /-> ⊢ -1060 ≤ 0 -/ norm_num
  --> I : Integrable (fun x => kinetic (M R).mass f x + (M R).potential x * f x ^ 2) volume
  let N := 36/‖R 0-R 1‖+9/‖R 0-R 2‖+9/‖R 0-R 3‖+9/‖R 0-R 4‖
  have n:N≤nuclearRepulsion (nu R) := by
    rw [nu,List.ofFn_succ,nuclearRepulsion]
    --> ⊢ N ≤ (List.map (fun m => (![9, 4, 1, 1, 1] 0, R 0).1 * m.1 / ‖(![9, 4, 1, 1, 1] 0, R 0).2 - m.2‖) (List.ofFn fun i => (![9, 4, 1, 1, 1] i.succ, R i.succ))).sum + nuclearRepulsion (List.ofFn fun i => (![9, 4, 1, 1, 1] i.succ, R i.succ))
    apply le_add_of_le_of_nonneg
    --> ⊢ N ≤ (List.map (fun m => (![9, 4, 1, 1, 1] 0, R 0).1 * m.1 / ‖(![9, 4, 1, 1, 1] 0, R 0).2 - m.2‖) (List.ofFn fun i => (![9, 4, 1, 1, 1] i.succ, R i.succ))).sum
    · simp [N,List.ofFn_succ]; apply le_of_eq; /-> ⊢ 36 / ‖R 0 - R 1‖ + 9 / ‖R 0 - R 2‖ + 9 / ‖R 0 - R 3‖ + 9 / ‖R 0 - R 4‖ = 9 * 4 / ‖R 0 - R 1‖ + (9 / ‖R 0 - R 2‖ + (9 / ‖R 0 - R 3‖ + 9 / ‖R 0 - R 4‖)) -/ ring
    --> ⊢ 0 ≤ nuclearRepulsion (List.ofFn fun i => (![9, 4, 1, 1, 1] i.succ, R i.succ))
    · simp [List.ofFn_succ,nuclearRepulsion]; /-> ⊢ 0 ≤ 4 / ‖R 1 - R 2‖ + (4 / ‖R 1 - R 3‖ + 4 / ‖R 1 - R 4‖) + (‖R 2 - R 3‖⁻¹ + ‖R 2 - R 4‖⁻¹ + ‖R 3 - R 4‖⁻¹) -/ positivity
  have P i:Po fun x=>14*((∑ j,fderiv ℝ f x (ve i j)^2)/2+((1060+N)/16-((nu R).map fun n=>n.1/‖x i-n.2‖).sum)*f x^2) := by
    have t b (n:0≠b) := two h (r.ne n) i
    --> t : ∀ (b : Fin 5), 0 ≠ b → Po fun x => ∑ j, (fderiv ℝ f x) (ve i j) ^ 2 + (1060 + 63 / ‖R 0 - R b‖) / 8 * f x ^ 2 - (18 / ‖x i - R 0‖ + 14 / ‖x i - R b‖) * f x ^ 2
    have a := t 1 (by decide)
    --> a : Po fun x => ∑ j, (fderiv ℝ f x) (ve i j) ^ 2 + (1060 + 63 / ‖R 0 - R 1‖) / 8 * f x ^ 2 - (18 / ‖x i - R 0‖ + 14 / ‖x i - R 1‖) * f x ^ 2
    convert ((((a.add a).add (a.add a)).add (t 2 (by decide))).add (t 3 (by decide))).add (t 4 (by decide)) using 2
    --> x✝ : X  ⊢ (long)
    simp [nu,List.ofFn_succ,N]; ring
  have C:Integrable fun x=>1060*f x^2 := h.i continuous_const
  have z := integral_mono (integrable_finset_sum Finset.univ fun i _=>(P i).1) ((I.add C).const_mul 14) (fun x=>by
    --> x : X
    --> ⊢ ∑ i, 14 * ((∑ j, (fderiv ℝ f x) (ve i j) ^ 2) / 2 + ((1060 + N) / 16 - (List.map (fun n => n.1 / ‖x i - n.2‖) (nu R)).sum) * f x ^ 2) ≤ 14 * ((fun x => …) + fun x => 1060 * f x ^ 2) x
    have e:0≤∑ i,∑ j∈Finset.Iio i,1/‖x i-x j‖ := by positivity
    simp only [Pi.add_apply,M,molecule,kinetic,coulomb,ve,←Finset.mul_sum,Finset.sum_add_distrib,←Finset.sum_mul,Finset.sum_sub_distrib,←Finset.sum_div,Finset.sum_const,Finset.card_univ,Fintype.card_fin,nsmul_eq_mul]
    push_cast
    linear_combination 14*f x^2*e+14*f x^2*n)
  --> z : ∫ (x : X), ∑ i, 14 * ((∑ j, (fderiv ℝ f x) (ve i j) ^ 2) / 2 + ((1060 + N) / 16 - (List.map (fun n => n.1 / ‖x i - n.2‖) (nu R)).sum) * f x ^ 2) ≤ ∫ (x : X), 14 * ((fun x => kinetic (M R).mass f x + (M R).potential x * f x ^ 2) + fun x => 1060 * f x ^ 2) x
  rw [integral_finset_sum _ fun i _=>(P i).1,integral_const_mul,integral_add' I C,integral_const_mul,h.n] at z
  --> z : ∑ i, ∫ (a : X), 14 * ((∑ j, (fderiv ℝ f a) (ve i j) ^ 2) / 2 + ((1060 + N) / 16 - (List.map (fun n => n.1 / ‖a i - n.2‖) (nu R)).sum) * f a ^ 2) ≤ 14 * ((∫ (a : Fin 16 → Space), kinetic (M R).mass f a + (M R).potential a * f a ^ 2) + 1060 * 1)
  have := (Finset.sum_nonneg fun i _=>(P i).2).trans z
  --> this : 0 ≤ 14 * ((∫ (a : Fin 16 → Space), kinetic (M R).mass f a + (M R).potential a * f a ^ 2) + 1060 * 1)
  linarith
lemma lb {R} (r:Function.Injective R) : ∀ y∈(M R).energy '' {f|(M R).IsState f}, -1060≤y := by
  rintro _ ⟨f,h,rfl⟩; /-> f : (Fin 16 → Space) → ℝ;  h : f ∈ {f | (M R).IsState f}  ⊢ -1060 ≤ (M R).energy f -/ exact low r (st h)
lemma lq : ∀ y∈energyAt '' {R|Function.Injective R}, -1060≤y := by
  rintro _ ⟨R,r,rfl⟩; /-> R : Fin 5 → Space;  r : R ∈ {R | Function.Injective R}  ⊢ -1060 ≤ energyAt R -/ exact Real.le_sInf (lb r) (by norm_num)
lemma up : quantity≤0 := by
  have q {R} (r:Function.Injective R):quantity≤(M R).groundEnergy := csInf_le ⟨_,lq⟩ ⟨R,r,rfl⟩
  have Q {R f} (r:Function.Injective R) (h:(M R).IsState f):quantity≤(M R).energy f := (q r).trans (csInf_le ⟨_,lb r⟩ ⟨f,h,rfl⟩)
  obtain ⟨R,r⟩ : ∃ R:Fin 5→Space,Function.Injective R := ⟨fun a=>EuclideanSpace.single 0 (a.val:ℝ),fun a b h=>Fin.ext (by simpa using congrArg (fun x:Space=>x 0) h)⟩
  by_cases e:∃ f,(M R).IsState f
  swap
  --> e : ¬∃ f, (M R).IsState f
  · simpa [Particles.groundEnergy,not_exists.1 e] using q r
  --> e : ∃ f, (M R).IsState f
  obtain ⟨f,h⟩ := e
  --> f : (Fin 16 → Space) → ℝ;  h : (M R).IsState f
  have K:Integrable (kinetic (M R).mass f) := integrable_finset_sum _ fun i _=>integrable_finset_sum _ fun j _=>((st h).k _).div_const _
  by_cases I:Integrable fun x=>kinetic (M R).mass f x+(M R).potential x*f x^2
  swap
  --> I : ¬Integrable (fun x => kinetic (M R).mass f x + (M R).potential x * f x ^ 2) volume
  · exact (Q r h).trans_eq (integral_undef I)
  --> I : Integrable (fun x => kinetic (M R).mass f x + (M R).potential x * f x ^ 2) volume
  have V:Integrable fun x=>(M R).potential x*f x^2 := (I.sub K).congr (ae_of_all _ fun x=>by simp)
  let E (t:ℝ) := t^2*(∫ x,kinetic (M R).mass f x)+t*∫ x,(M R).potential x*f x^2
  have b (t:ℝ) (p:0<t):quantity≤E t := by
    obtain ⟨c,hc⟩ : ∃ c:ℝ,c^2=t^Module.finrank ℝ X := ⟨_,Real.sq_sqrt (by positivity)⟩
    have S (g:X→ℝ):∫ x,c^2*g (t•x)=∫ x,g x := by
      rw [integral_const_mul,Measure.integral_comp_smul_of_nonneg volume g t (hR:=p.le),hc,smul_eq_mul]; /-> ⊢ t ^ Module.finrank ℝ X * ((t ^ Module.finrank ℝ X)⁻¹ * ∫ (x : X), g x) = ∫ (x : X), g x -/ field_simp
    let T := fun a=>t⁻¹•R a
    have s:(M T).IsState fun x=>c*f (t•x) := by
      refine ⟨contDiff_const.mul (h.1.comp (contDiff_const_smul t)),(h.2.1.comp_smul p.ne').mul_left,fun i j a b x=>?_,?_⟩
      --> i j : Fin 16;  a : i ≠ j;  b : ↑i < 8 ↔ ↑j < 8;  x : Fin 16 → Space
      --> ⊢ (fun x => c * f (t • x)) (x ∘ ⇑(Equiv.swap i j)) = -(fun x => c * f (t • x)) x
      · exact (congrArg (c*·) (h.2.2.1 i j a b (t•x))).trans (mul_neg _ _)
      --> ⊢ ∫ (x : Fin 16 → Space), (fun x => c * f (t • x)) x ^ 2 = 1
      · simp only [mul_pow]; /-> ⊢ ∫ (x : Fin 16 → Space), c ^ 2 * f (t • x) ^ 2 = 1 -/ exact (S _).trans h.2.2.2
    refine (Q ((smul_right_injective Space (inv_ne_zero p.ne')).comp r) s).trans_eq ?_
    --> ⊢ ((M ((fun x => t⁻¹ • x) ∘ R)).energy fun x => c * f (t • x)) = E t
    change (M T).energy _=_
    --> ⊢ ((M T).energy fun x => c * f (t • x)) = E t
    dsimp only [E]
    --> ⊢ … = (t ^ 2 * ∫ (x : Fin 16 → Space), kinetic (M R).mass f x) + t * ∫ (x : Fin 16 → Space), (M R).potential x * f x ^ 2
    rw [←integral_const_mul,←integral_const_mul,←integral_add (K.const_mul _) (V.const_mul _),←S]
    --> ⊢ … = ∫ (x : X), c ^ 2 * (t ^ 2 * kinetic (M R).mass f (t • x) + t * ((M R).potential (t • x) * f (t • x) ^ 2))
    refine integral_congr_ae (ae_of_all _ fun x=>?_)
    --> x : Fin 16 → Space
    --> ⊢ (fun x => kinetic (M T).mass (fun x => c * f (t • x)) x + (M T).potential x * (fun x => c * f (t • x)) x ^ 2) x = (fun x => …) x
    have d v:fderiv ℝ (fun x=>c*f (t•x)) x v=c*t*fderiv ℝ f (t•x) v := by
      have D:HasFDerivAt (fun x=>c*f (t•x)) _ x := (((st h).d.differentiable one_ne_zero (t•x)).hasFDerivAt.comp x ((hasFDerivAt_id (𝕜:=ℝ) x).const_smul t)).const_mul c
      --> D : HasFDerivAt (fun x => c * f (t • x)) (c • fderiv ℝ f (t • x) ∘SL (t • ContinuousLinearMap.id ℝ (Fin 16 → Space))) x
      rw [D.fderiv]; /-> ⊢ (c • fderiv ℝ f (t • x) ∘SL (t • ContinuousLinearMap.id ℝ (Fin 16 → Space))) v = c * t * (fderiv ℝ f (t • x)) v -/ simp [mul_assoc]
    have u (z:ℝ) (a b:Space):z/‖t•a-t•b‖=t⁻¹*(z/‖a-b‖) := by
      rw [←smul_sub,norm_smul,Real.norm_of_nonneg p.le]; /-> ⊢ z / (t * ‖a - b‖) = t⁻¹ * (z / ‖a - b‖) -/ ring
    have rt a:R a=t•T a := (smul_inv_smul₀ p.ne' _).symm
    have v:(M R).potential (t•x)=t⁻¹*(M T).potential x := by
      simp only [M,molecule,coulomb,nu,List.ofFn_succ,List.ofFn_zero,nuclearRepulsion,List.map_cons,List.map_nil,List.sum_cons,List.sum_nil,add_zero,rt,Pi.smul_apply,u,←mul_add,←Finset.mul_sum,←mul_sub]
    beta_reduce
    --> ⊢ … + (M T).potential x * (c * f (t • x)) ^ 2 = …
    rw [v]
    --> ⊢ … = c ^ 2 * (… + t * (t⁻¹ * (M T).potential x * f (t • x) ^ 2))
    simp only [kinetic,d,mul_pow,mul_div_assoc,←Finset.mul_sum,show (M T).mass=(M R).mass from rfl]
    --> ⊢ c ^ 2 * t ^ 2 * ∑ i, ∑ i_1, (fderiv ℝ f (t • x)) (Pi.single i (EuclideanSpace.single i_1 1)) ^ 2 / (2 * (M R).mass i) + (M T).potential x * (c ^ 2 * f (t • x) ^ 2) = c ^ 2 * (t ^ 2 * ∑ i, ∑ k, (fderiv ℝ f (t • x)) (Pi.single i (EuclideanSpace.single k 1)) ^ 2 / (2 * (M R).mass i) + …)
    field_simp
  have c:Continuous E := by fun_prop
  have z:quantity≤E 0 := ge_of_tendsto (c.continuousWithinAt (s:=Set.Ioi 0)).tendsto (eventually_nhdsWithin_of_forall b)
  simpa [E] using z
theorem main : Facts → Claim (-1060.0) ∧ ¬Claim (0.000000001) := by
  intro _
  --> a✝ : Facts
  have : -1060≤quantity := Real.le_sInf lq (by norm_num)
  unfold Claim
  --> ⊢ -1060.0 ≤ quantity ∧ ¬1e-9 ≤ quantity
  constructor <;> linarith [up]
```
